# MgSiNH₅: total scattering: bounds proved in Lean

## Problem

I want rigorous lower and upper bounds on the total X-ray scattering intensity, averaged over orientations, in the ground state of the molecule MgSiNH₅ (SMILES N[SiH2][MgH]). That is the mean of Σ sin(q rᵢⱼ)/(q rᵢⱼ) over all i and j, where each term with i = j counts as 1 and q = 0.74 bohr⁻¹. The Hamiltonian is the nonrelativistic Coulomb one, with fixed point nuclei, whose positions the Lean file below gives in bohr. If the lowest level is degenerate, I want the least value over its real wave functions.

## Result

The exact value is between 0.0 and 1444.000000000001.

## The claim in Lean 4

```lean
import Mathlib

open MeasureTheory

abbrev Space := EuclideanSpace ℝ (Fin 3)

/-- `N` quantum particles: their masses, their potential energy, and a condition on their wave function. -/
structure Particles (N : ℕ) where
  mass : Fin N → ℝ
  potential : (Fin N → Space) → ℝ
  Allowed : ((Fin N → Space) → ℝ) → Prop

def Particles.IsState {N : ℕ} (S : Particles N) (ψ : (Fin N → Space) → ℝ) : Prop :=
  ContDiff ℝ (⊤ : ℕ∞) ψ ∧ HasCompactSupport ψ ∧ S.Allowed ψ ∧ ∫ x, ψ x ^ 2 = 1

noncomputable def kinetic {N : ℕ} (mass : Fin N → ℝ) (ψ : (Fin N → Space) → ℝ)
    (x : Fin N → Space) : ℝ :=
  ∑ i, ∑ k, fderiv ℝ ψ x (Pi.single i (EuclideanSpace.single k 1)) ^ 2 / (2 * mass i)

noncomputable def Particles.energy {N : ℕ} (S : Particles N) (ψ : (Fin N → Space) → ℝ) : ℝ :=
  ∫ x, (kinetic S.mass ψ x + S.potential x * ψ x ^ 2)

noncomputable def Particles.groundEnergy {N : ℕ} (S : Particles N) : ℝ :=
  sInf (S.energy '' {ψ | S.IsState ψ})

/-- The Pauli principle for electrons, of which the first `up` have spin up and the rest spin down. -/
def Pauli {N : ℕ} (up : ℕ) (ψ : (Fin N → Space) → ℝ) : Prop :=
  ∀ i j : Fin N, i ≠ j → (i.val < up ↔ j.val < up) → ∀ x, ψ (x ∘ Equiv.swap i j) = -ψ x

/-- The Coulomb energy of electrons at `x`, among nuclei given as (charge, position). -/
noncomputable def coulomb {N : ℕ} (nuclei : List (ℝ × Space)) (x : Fin N → Space) : ℝ :=
  ∑ i, ((∑ j ∈ Finset.Iio i, 1 / ‖x i - x j‖) - (nuclei.map fun n => n.1 / ‖x i - n.2‖).sum)

/-- The Coulomb repulsion of the nuclei, with each pair counted once. -/
noncomputable def nuclearRepulsion : List (ℝ × Space) → ℝ
  | [] => 0
  | n :: rest => (rest.map fun m => n.1 * m.1 / ‖n.2 - m.2‖).sum + nuclearRepulsion rest

/-- `N` electrons, `up` of them with spin up, among fixed nuclei. -/
noncomputable def molecule (N up : ℕ) (nuclei : List (ℝ × Space)) : Particles N where
  mass _ := 1
  potential x := coulomb nuclei x + nuclearRepulsion nuclei
  Allowed := Pauli up

/-- The same particles, with a further condition on their wave function. -/
def Particles.restrict {N : ℕ} (S : Particles N) (P : ((Fin N → Space) → ℝ) → Prop) : Particles N :=
  { S with Allowed := fun ψ => S.Allowed ψ ∧ P ψ }

/-- The same particles, with `V` added to their potential energy. -/
def Particles.perturb {N : ℕ} (S : Particles N) (V : (Fin N → Space) → ℝ) : Particles N :=
  { S with potential := fun x => S.potential x + V x }

/-- The energy levels, by the min-max principle. They are counted from 0, with multiplicity. -/
noncomputable def Particles.level {N : ℕ} (S : Particles N) (k : ℕ) : ℝ :=
  sInf {E | ∃ ψ : Fin (k + 1) → (Fin N → Space) → ℝ, ∀ c : Fin (k + 1) → ℝ, ∑ a, c a ^ 2 = 1 →
    S.IsState (∑ a, c a • ψ a) ∧ S.energy (∑ a, c a • ψ a) ≤ E}

noncomputable def mean {N : ℕ} (f ψ : (Fin N → Space) → ℝ) : ℝ :=
  ∫ x, f x * ψ x ^ 2

/-- The value of `A` in the ground state, or its least value if there are several: the lower limit of
`A ψ` as the energy of `ψ` tends to the lowest. -/
noncomputable def Particles.groundValue {N : ℕ} (S : Particles N) (A : ((Fin N → Space) → ℝ) → ℝ) : ℝ :=
  sSup {a | ∃ ε > 0, ∀ ψ, S.IsState ψ → S.energy ψ ≤ S.groundEnergy + ε → a ≤ A ψ}

noncomputable def nuclei : List (ℝ × Space) :=
  [(7, !₂[-0.141, -2.153, 1.689]), (14, !₂[0.04, 1.169, 1.455]), (12, !₂[-0.065, 0.209, -3.09]),
   (1, !₂[1.367, -3.096, 0.976]), (1, !₂[-0.498, -2.879, 3.422]), (1, !₂[-2.129, 1.896, 3.087]),
   (1, !₂[2.236, 2.086, 3.004]), (1, !₂[0.24, -1.811, -5.604])]

noncomputable def quantity : ℝ :=
  (molecule 38 19 nuclei).groundValue (mean fun x => ∑ i, ∑ j, Real.sinc (0.74 * ‖x i - x j‖))

def Claim (bound : ℝ) : Prop :=
  bound ≤ quantity
```

No numerical facts are assumed, so `Facts` below is just `True`.

## Proof

Comments that start with `-->` or `/->` are Lean's own output: what is new in the first goal and its hypotheses before the next tactic, apart from very long entries. In them, … is a subterm that hasn't changed since that goal or hypothesis was last shown.

```lean
lemma disc (a:ℝ) : volume.real {y:Fin 2→ℝ | y 0^2+y 1^2<a} = Real.pi*max a 0 := by
  have h : {y:Fin 2→ℝ | y 0^2+y 1^2<a} = WithLp.toLp 2 ⁻¹' Metric.ball (0:EuclideanSpace ℝ (Fin 2)) √a := by
    ext y
    simp [EuclideanSpace.norm_eq]
    rw [Real.sqrt_lt_sqrt_iff (by positivity)]
  rw [h,Measure.real,(PiLp.volume_preserving_toLp _).measure_preimage measurableSet_ball.nullMeasurableSet]
  simp [Real.sq_sqrt',mul_comm,Real.pi_pos.le]
lemma ib {f:Space→ℝ} (h:Continuous f) (R:ℝ) : IntegrableOn f (Metric.ball 0 R) := …  -- left out, as it's much like another proof
lemma slic (f:ℝ→ℝ) (hf:Continuous f) (R:ℝ) (h:0<R) :
    ∫ k in Metric.ball (0:Space) R, f (k 0) = ∫ t in -R..R, Real.pi*(R^2-t^2)*f t := by
  let e := (MeasurableEquiv.piFinSuccAbove (fun _:Fin 3=>ℝ) 0).symm.trans (MeasurableEquiv.toLp 2 _)
  have m : MeasurePreserving e volume volume := (PiLp.volume_preserving_toLp _).comp (volume_preserving_piFinSuccAbove (fun _:Fin 3=>ℝ) 0).symm
  have i := (m.integrable_comp_emb e.measurableEmbedding).2 ((ib (f:=fun k=>f (k 0)) (by fun_prop) R).integrable_indicator measurableSet_ball)
  --> i : Integrable (((Metric.ball 0 R).indicator fun k => f (k.ofLp 0)) ∘ ⇑e) volume
  rw [←integral_indicator measurableSet_ball,←m.integral_comp']
  --> ⊢ ∫ (x : ℝ × (Fin 2 → ℝ)), (Metric.ball 0 R).indicator (fun k => f (k.ofLp 0)) (e x) = …
  refine (integral_prod _ i).trans ?_
  --> ⊢ ∫ (x : ℝ) (y : Fin 2 → ℝ), (((Metric.ball 0 R).indicator fun k => f (k.ofLp 0)) ∘ ⇑e) (x, y) = …
  rw [intervalIntegral.integral_of_le (by linarith),←integral_indicator measurableSet_Ioc]
  --> ⊢ … = ∫ (x : ℝ), (Set.Ioc (-R) R).indicator (fun x => Real.pi * (R ^ 2 - x ^ 2) * f x) x ∂volume
  congr 1; ext t
  --> t : ℝ  ⊢ ∫ (y : Fin 2 → ℝ), … (t, y) = (Set.Ioc (-R) R).indicator … t
  trans ∫ y, {y:Fin 2→ℝ | y 0^2+y 1^2<R^2-t^2}.indicator (fun _=>f t) y
  --> ⊢ … = ∫ (y : Fin 2 → ℝ), {y | y 0 ^ 2 + y 1 ^ 2 < R ^ 2 - t ^ 2}.indicator (fun x => f t) y
  · congr 1; ext y
    --> y : Fin 2 → ℝ
    --> ⊢ (((Metric.ball 0 R).indicator fun k => f (k.ofLp 0)) ∘ ⇑e) (t, y) = {y | y 0 ^ 2 + y 1 ^ 2 < R ^ 2 - t ^ 2}.indicator (fun x => f t) y
    simp only [Function.comp,Set.indicator_apply]
    --> ⊢ (Metric.ball 0 R).indicator (fun k => f (k.ofLp 0)) (e (t, y)) = if y ∈ … then f t else 0
    have q : e (t,y) ∈ Metric.ball 0 R ↔ y 0^2+y 1^2<R^2-t^2 := by
      rw [mem_ball_zero_iff,EuclideanSpace.norm_eq,Real.sqrt_lt' h,Fin.sum_univ_three]
      --> ⊢ ‖(e (t, y)).ofLp 0‖ ^ 2 + ‖(e (t, y)).ofLp 1‖ ^ 2 + ‖(e (t, y)).ofLp 2‖ ^ 2 < R ^ 2 ↔ y 0 ^ 2 + y 1 ^ 2 < R ^ 2 - t ^ 2
      simp only [Fin.sum_univ_three,Real.norm_eq_abs,sq_abs]
      --> ⊢ (e (t, y)).ofLp 0 ^ 2 + (e (t, y)).ofLp 1 ^ 2 + (e (t, y)).ofLp 2 ^ 2 < R ^ 2 ↔ y 0 ^ 2 + y 1 ^ 2 < R ^ 2 - t ^ 2
      change t^2+y 0^2+y 1^2<_ ↔ _
      --> ⊢ t ^ 2 + y 0 ^ 2 + y 1 ^ 2 < R ^ 2 ↔ y 0 ^ 2 + y 1 ^ 2 < R ^ 2 - t ^ 2
      constructor <;> intro <;> linarith
    simp only [Set.indicator,q,Set.mem_setOf_eq]
    --> ⊢ (if y 0 ^ 2 + y 1 ^ 2 < R ^ 2 - t ^ 2 then f ((e (t, y)).ofLp 0) else 0) = if y 0 ^ 2 + y 1 ^ 2 < R ^ 2 - t ^ 2 then f t else 0
    rfl
  --> ⊢ ∫ (y : Fin 2 → ℝ), {y | y 0 ^ 2 + y 1 ^ 2 < R ^ 2 - t ^ 2}.indicator (fun x => f t) y = …
  rw [integral_indicator_const _ (measurableSet_lt (by fun_prop) (by fun_prop)),disc,Set.indicator_apply]
  --> ⊢ (Real.pi * max (R ^ 2 - t ^ 2) 0) • f t = if t ∈ Set.Ioc (-R) R then Real.pi * (R ^ 2 - t ^ 2) * f t else 0
  split_ifs with c
  --> c : t ∈ Set.Ioc (-R) R  ⊢ (Real.pi * max (R ^ 2 - t ^ 2) 0) • f t = Real.pi * (R ^ 2 - t ^ 2) * f t
  · rw [max_eq_left (by nlinarith [c.1,c.2])]; /-> ⊢ (Real.pi * (R ^ 2 - t ^ 2)) • f t = Real.pi * (R ^ 2 - t ^ 2) * f t -/ rfl
  --> c : t ∉ Set.Ioc (-R) R  ⊢ (Real.pi * max (R ^ 2 - t ^ 2) 0) • f t = 0
  · rw [max_eq_right]; /-> ⊢ (Real.pi * 0) • f t = 0 -/ simp
    --> ⊢ R ^ 2 - t ^ 2 ≤ 0
    by_contra d
    --> d : ¬R ^ 2 - t ^ 2 ≤ 0  ⊢ False
    exact c ⟨by nlinarith,by nlinarith⟩
lemma rot (x:Space) (R:ℝ) : ∫ k in Metric.ball (0:Space) R, Real.cos (inner ℝ k x) = ∫ k in Metric.ball (0:Space) R, Real.cos (k 0*‖x‖) := by
  obtain ⟨e,he⟩ : ∃ e:Space ≃ₗᵢ[ℝ] Space, e (EuclideanSpace.single 0 ‖x‖)=x := ⟨_,Submodule.reflection_sub (by simp)⟩
  rw [←integral_indicator measurableSet_ball,←integral_indicator measurableSet_ball,←e.measurePreserving.integral_comp e.toHomeomorph.measurableEmbedding]
  --> ⊢ ∫ (x_1 : Space), (Metric.ball 0 R).indicator (fun k => Real.cos (inner ℝ k x)) (e x_1) ∂volume = ∫ (x_1 : Space), (Metric.ball 0 R).indicator (fun k => Real.cos (k.ofLp 0 * ‖x‖)) x_1
  congr 1; ext k
  --> k : Space
  --> ⊢ (Metric.ball 0 R).indicator (fun k => Real.cos (inner ℝ k x)) (e k) = (Metric.ball 0 R).indicator … k
  have q := e.inner_map_map k (EuclideanSpace.single 0 ‖x‖)
  --> q : inner ℝ (e k) (e (EuclideanSpace.single 0 ‖x‖)) = inner ℝ k (EuclideanSpace.single 0 ‖x‖)
  rw [he] at q
  --> q : inner ℝ (e k) x = inner ℝ k (EuclideanSpace.single 0 ‖x‖)
  simp [Set.indicator,q,EuclideanSpace.inner_single_right,mul_comm]
lemma ds (f:ℝ→ℝ) (h:Continuous f) (R:ℝ) : HasDerivAt (fun r=>∫ t in -r..r,f t) (f R+f (-R)) R := by
  have d := fun r=>(h.integral_hasStrictDerivAt 0 r).hasDerivAt
  refine (((d R).sub ((d (-R)).comp R (hasDerivAt_neg R))).congr_deriv (by ring)).congr_of_eventuallyEq (.of_forall fun r=>?_)
  exact (intervalIntegral.integral_interval_sub_left (h.intervalIntegrable _ _) (h.intervalIntegrable _ _)).symm
lemma db (x:Space) (R:ℝ) (h:0<R) : HasDerivAt (fun r=>∫ k in Metric.ball (0:Space) r, Real.cos (inner ℝ k x)) (4*Real.pi*R^2*Real.sinc (R*‖x‖)) R := by
  have d := (((hasDerivAt_pow 2 R).mul (ds (fun t=>Real.cos (t*‖x‖)) (by fun_prop) R)).sub (ds (fun t=>t^2*Real.cos (t*‖x‖)) (by fun_prop) R)).const_mul Real.pi
  --> d : HasDerivAt (fun y => Real.pi * (((fun x => x ^ 2) * fun r => ∫ (t : ℝ) in -r..r, Real.cos (t * ‖x‖)) - fun r => ∫ (t : ℝ) in -r..r, t ^ 2 * Real.cos (t * ‖x‖)) y) (Real.pi * ((↑2 * R ^ (2 - 1) * ∫ (t : ℝ) in -R..R, Real.cos (t * ‖x‖)) + R ^ 2 * (Real.cos (R * ‖x‖) + Real.cos (-R * ‖x‖)) - (R ^ 2 * Real.cos (R * ‖x‖) + (-R) ^ 2 * Real.cos (-R * ‖x‖)))) R
  refine (d.congr_deriv ?_).congr_of_eventuallyEq ?_
  --> ⊢ Real.pi * ((↑2 * R ^ (2 - 1) * ∫ (t : ℝ) in -R..R, Real.cos (t * ‖x‖)) + R ^ 2 * (Real.cos (R * ‖x‖) + Real.cos (-R * ‖x‖)) - (R ^ 2 * Real.cos (R * ‖x‖) + (-R) ^ 2 * Real.cos (-R * ‖x‖))) = 4 * Real.pi * R ^ 2 * Real.sinc (R * ‖x‖)
  · by_cases z:‖x‖=0
    --> z : ‖x‖ = 0
    · simp [z]; /-> ⊢ Real.pi * (2 * R * (R + R) + R ^ 2 * (1 + 1) - (R ^ 2 + R ^ 2)) = 4 * Real.pi * R ^ 2 -/ ring
    --> z : ¬‖x‖ = 0
    · rw [intervalIntegral.integral_comp_mul_right Real.cos z,Real.sinc_of_ne_zero (mul_ne_zero h.ne' z)]
      --> ⊢ Real.pi * ((↑2 * R ^ (2 - 1) * ‖x‖⁻¹ • ∫ (x : ℝ) in -R * ‖x‖..R * ‖x‖, Real.cos x) + … - …) = 4 * Real.pi * R ^ 2 * (Real.sin (R * ‖x‖) / (R * ‖x‖))
      simp; field_simp; /-> ⊢ (1 + 1) * (2 * Real.sin (R * ‖x‖) + R * ‖x‖ * Real.cos (R * ‖x‖) - R * ‖x‖ * Real.cos (R * ‖x‖)) = Real.sin (R * ‖x‖) * 4 -/ ring
  --> ⊢ … =ᶠ[nhds R] fun y => Real.pi * (((fun x => x ^ 2) * fun r => ∫ (t : ℝ) in -r..r, Real.cos (t * ‖x‖)) - fun r => ∫ (t : ℝ) in -r..r, t ^ 2 * Real.cos (t * ‖x‖)) y
  filter_upwards [lt_mem_nhds h] with r hr
  --> r : ℝ;  hr : 0 < r  ⊢ … = Real.pi * … r
  rw [rot,slic (fun t=>Real.cos (t*‖x‖)) (by fun_prop) r hr]
  --> ⊢ ∫ (t : ℝ) in -r..r, Real.pi * (r ^ 2 - t ^ 2) * Real.cos (t * ‖x‖) = …
  simp only [Pi.sub_apply,Pi.mul_apply,mul_assoc,sub_mul,intervalIntegral.integral_const_mul]
  --> ⊢ Real.pi * ∫ (x_1 : ℝ) in -r..r, r ^ 2 * Real.cos (x_1 * ‖x‖) - x_1 ^ 2 * Real.cos (x_1 * ‖x‖) = Real.pi * ((r ^ 2 * …) - …)
  rw [intervalIntegral.integral_sub,intervalIntegral.integral_const_mul] <;> exact Continuous.intervalIntegrable (by fun_prop) _ _
lemma psd (x:Fin 38→Space) (R:ℝ) (h:0<R) : 0≤∑ i,∑ j,Real.sinc (R*‖x i-x j‖) := …  -- left out, as it's proved elsewhere
lemma gv (S:Particles 38) (f) (l:∀ x,0≤f x) (u:∀ x,f x≤(1444:ℝ)) : 0≤S.groundValue (mean f) ∧ S.groundValue (mean f)≤1444 := …  -- left out, as it's proved elsewhere
theorem main : Facts → Claim (0.0) ∧ ¬Claim (1444.000000000001) :=
  fun _ => by
  --> ⊢ Claim 0.0 ∧ ¬Claim 1444.000000000001
  have h : 0≤quantity ∧ quantity≤1444 := gv _ _ (fun x=>psd x _ (by norm_num)) (fun x=>
    (Finset.sum_le_sum fun i _=>Finset.sum_le_sum fun j _=>Real.sinc_le_one _).trans (by norm_num))
  unfold Claim
  --> ⊢ 0.0 ≤ quantity ∧ ¬1444.000000000001 ≤ quantity
  constructor <;> norm_num <;> linarith [h.1,h.2]
```
